# Ionisation energy of SiN¹³⁺: bounds proved in Lean

## Problem

I want rigorous lower and upper bounds on the ionisation energy of SiN¹³⁺ with its nuclei 1.1 bohr apart, in hartree. That is the ground-state energy with 7 electrons minus that with 8, at the same positions of the nuclei. The Hamiltonian is the nonrelativistic Coulomb one, with fixed point nuclei, and each energy includes their repulsion. The Lean file below gives their positions in bohr. Each energy is the infimum over states of every spin.

## Result

The exact value is between 0 and 60.7401.

## The claim in Lean 4

```lean
import Mathlib

open MeasureTheory

abbrev Space := EuclideanSpace ℝ (Fin 3)

/-- `N` quantum particles: their masses, their potential energy, and a condition on their wave function. -/
structure Particles (N : ℕ) where
  mass : Fin N → ℝ
  potential : (Fin N → Space) → ℝ
  Allowed : ((Fin N → Space) → ℝ) → Prop

def Particles.IsState {N : ℕ} (S : Particles N) (ψ : (Fin N → Space) → ℝ) : Prop :=
  ContDiff ℝ (⊤ : ℕ∞) ψ ∧ HasCompactSupport ψ ∧ S.Allowed ψ ∧ ∫ x, ψ x ^ 2 = 1

noncomputable def kinetic {N : ℕ} (mass : Fin N → ℝ) (ψ : (Fin N → Space) → ℝ)
    (x : Fin N → Space) : ℝ :=
  ∑ i, ∑ k, fderiv ℝ ψ x (Pi.single i (EuclideanSpace.single k 1)) ^ 2 / (2 * mass i)

noncomputable def Particles.energy {N : ℕ} (S : Particles N) (ψ : (Fin N → Space) → ℝ) : ℝ :=
  ∫ x, (kinetic S.mass ψ x + S.potential x * ψ x ^ 2)

noncomputable def Particles.groundEnergy {N : ℕ} (S : Particles N) : ℝ :=
  sInf (S.energy '' {ψ | S.IsState ψ})

/-- The Pauli principle for electrons, of which the first `up` have spin up and the rest spin down. -/
def Pauli {N : ℕ} (up : ℕ) (ψ : (Fin N → Space) → ℝ) : Prop :=
  ∀ i j : Fin N, i ≠ j → (i.val < up ↔ j.val < up) → ∀ x, ψ (x ∘ Equiv.swap i j) = -ψ x

/-- The Coulomb energy of electrons at `x`, among nuclei given as (charge, position). -/
noncomputable def coulomb {N : ℕ} (nuclei : List (ℝ × Space)) (x : Fin N → Space) : ℝ :=
  ∑ i, ((∑ j ∈ Finset.Iio i, 1 / ‖x i - x j‖) - (nuclei.map fun n => n.1 / ‖x i - n.2‖).sum)

/-- The Coulomb repulsion of the nuclei, with each pair counted once. -/
noncomputable def nuclearRepulsion : List (ℝ × Space) → ℝ
  | [] => 0
  | n :: rest => (rest.map fun m => n.1 * m.1 / ‖n.2 - m.2‖).sum + nuclearRepulsion rest

/-- `N` electrons, `up` of them with spin up, among fixed nuclei. -/
noncomputable def molecule (N up : ℕ) (nuclei : List (ℝ × Space)) : Particles N where
  mass _ := 1
  potential x := coulomb nuclei x + nuclearRepulsion nuclei
  Allowed := Pauli up

/-- The same particles, with a further condition on their wave function. -/
def Particles.restrict {N : ℕ} (S : Particles N) (P : ((Fin N → Space) → ℝ) → Prop) : Particles N :=
  { S with Allowed := fun ψ => S.Allowed ψ ∧ P ψ }

/-- The same particles, with `V` added to their potential energy. -/
def Particles.perturb {N : ℕ} (S : Particles N) (V : (Fin N → Space) → ℝ) : Particles N :=
  { S with potential := fun x => S.potential x + V x }

/-- The energy levels, by the min-max principle. They are counted from 0, with multiplicity. -/
noncomputable def Particles.level {N : ℕ} (S : Particles N) (k : ℕ) : ℝ :=
  sInf {E | ∃ ψ : Fin (k + 1) → (Fin N → Space) → ℝ, ∀ c : Fin (k + 1) → ℝ, ∑ a, c a ^ 2 = 1 →
    S.IsState (∑ a, c a • ψ a) ∧ S.energy (∑ a, c a • ψ a) ≤ E}

noncomputable def mean {N : ℕ} (f ψ : (Fin N → Space) → ℝ) : ℝ :=
  ∫ x, f x * ψ x ^ 2

/-- The value of `A` in the ground state, or its least value if there are several: the lower limit of
`A ψ` as the energy of `ψ` tends to the lowest. -/
noncomputable def Particles.groundValue {N : ℕ} (S : Particles N) (A : ((Fin N → Space) → ℝ) → ℝ) : ℝ :=
  sSup {a | ∃ ε > 0, ∀ ψ, S.IsState ψ → S.energy ψ ≤ S.groundEnergy + ε → a ≤ A ψ}

noncomputable def nuclei : List (ℝ × Space) :=
  [(14, !₂[0, 0, -0.367]), (7, !₂[0, 0, 0.733])]

noncomputable def quantity : ℝ :=
  (molecule 7 4 nuclei).groundEnergy
    - (molecule 8 4 nuclei).groundEnergy

def Claim (bound : ℝ) : Prop :=
  bound ≤ quantity
```

No numerical facts are assumed, so `Facts` below is just `True`.

## Proof

Comments that start with `-->` or `/->` are Lean's own output: what is new in the first goal and its hypotheses before the next tactic, apart from very long entries. In them, … is a subterm that hasn't changed since that goal or hypothesis was last shown.

```lean
-- Left out here: 1158 repetitive declarations (Config, unit, unitOf, …, molecule_potential_comp).
section
open QM Real
noncomputable section
lemma cusa (t:ℝ) : 3*|sin t| ≤ |t| * (2+|cos t|) := by
  wlog h : 0≤t
  --> this : ∀ (t : ℝ), 0 ≤ t → 3 * |sin t| ≤ |t| * (2 + |cos t|);  h : ¬0 ≤ t
  · simpa using this (-t) (by linarith)
  --> h : 0 ≤ t
  have p (x:ℝ) : 0<2+cos x := by linarith [neg_one_le_cos x]
  have m := monotone_of_hasDerivAt_nonneg (fun x => (hasDerivAt_id x).sub (((hasDerivAt_sin x).const_mul 3).div ((hasDerivAt_cos x).const_add 2) (p x).ne')) (by
    --> ⊢ 0 ≤ fun x => 1 - (3 * cos x * (2 + cos x) - 3 * sin x * -sin x) / (2 + cos x) ^ 2
    intro x
    --> x : ℝ  ⊢ 0 x ≤ (fun x => 1 - (3 * cos x * (2 + cos x) - 3 * sin x * -sin x) / (2 + cos x) ^ 2) x
    simp only [Pi.zero_apply,sub_nonneg]
    --> ⊢ (3 * cos x * (2 + cos x) - 3 * sin x * -sin x) / (2 + cos x) ^ 2 ≤ 1
    rw [div_le_one (pow_pos (p x) 2)]
    --> ⊢ 3 * cos x * (2 + cos x) - 3 * sin x * -sin x ≤ (2 + cos x) ^ 2
    nlinarith [sin_sq_add_cos_sq x,sq_nonneg (1-cos x)]) h
  --> m : (id - (fun y => 3 * sin y) / fun x => 2 + cos x) 0 ≤ (id - (fun y => 3 * sin y) / fun x => 2 + cos x) t
  simp at m
  --> m : 3 * sin t / (2 + cos t) ≤ t
  rw [div_le_iff₀ (p t)] at m
  --> m : 3 * sin t ≤ t * (2 + cos t)
  rw [abs_of_nonneg h]
  --> ⊢ 3 * |sin t| ≤ t * (2 + |cos t|)
  by_cases q : t≤π
  --> q : t ≤ π
  · rw [abs_of_nonneg (sin_nonneg_of_nonneg_of_le_pi h q)]; /-> ⊢ 3 * sin t ≤ t * (2 + |cos t|) -/ nlinarith [le_abs_self (cos t)]
  --> q : ¬t ≤ π
  · nlinarith [pi_gt_three,abs_sin_le_one t,abs_nonneg (cos t)]
lemma cusa2 (t r:ℝ) (h:|t|≤1.428*r) : sin t^2/r ≤ 0.476*|sin t| * (2+|cos t|) := by
  apply div_le_of_le_mul₀ (by linarith [abs_nonneg t]) (by positivity)
  --> ⊢ sin t ^ 2 ≤ 0.476 * |sin t| * (2 + |cos t|) * r
  have := mul_le_mul_of_nonneg_left ((cusa t).trans (mul_le_mul_of_nonneg_right h (by positivity))) (abs_nonneg (sin t))
  --> this : |sin t| * (3 * |sin t|) ≤ |sin t| * (1.428 * r * (2 + |cos t|))
  nlinarith [sq_abs (sin t)]
def cA : Space := !₂[0,0,-0.367]
def cB : Space := !₂[0,0,0.733]
def vv (y:Space) : ℝ := -14/‖y-cA‖ + -7/‖y-cB‖
@[fun_prop] lemma wv : Weight vv := by unfold vv; fun_prop
def th (y:Space) : ℝ := π*(5/11)*(y 2+0.367)
lemma pw (y:Space) : 14*(sin (th y)^2/‖y-cA‖)+7*(cos (th y)^2/‖y-cB‖) ≤ 12.25+18.375*sin (th y)^2 := by
  have k (c:Space) : |π*(5/11)*(y 2-c 2)|≤1.428*‖y-c‖ := by
    rw [abs_mul,abs_of_pos (by positivity)]
    --> ⊢ π * (5 / 11) * |y.ofLp 2 - c.ofLp 2| ≤ 1.428 * ‖y - c‖
    exact mul_le_mul (by linarith [pi_lt_d6]) (PiLp.norm_apply_le (y-c) 2) (by positivity) (by norm_num)
  have a := cusa2 (th y) ‖y-cA‖ (by convert k cA using 2; /-> ⊢ th y = π * (5 / 11) * (y.ofLp 2 - cA.ofLp 2) -/ simp [th,cA])
  --> a : sin (th y) ^ 2 / ‖y - cA‖ ≤ 0.476 * |sin (th y)| * (2 + |cos (th y)|)
  have b := cusa2 (th y-π/2) ‖y-cB‖ (by convert k cB using 2; simp [th,cB]; /-> ⊢ π * (5 / 11) * (y.ofLp 2 + 0.367) - π / 2 = π * (5 / 11) * (y.ofLp 2 - 0.733) -/ ring)
  --> b : sin (th y - π / 2) ^ 2 / ‖y - cB‖ ≤ 0.476 * |sin (th y - π / 2)| * (2 + |cos (th y - π / 2)|)
  simp only [sin_sub_pi_div_two,cos_sub_pi_div_two,abs_neg,neg_sq] at b
  --> b : cos (th y) ^ 2 / ‖y - cB‖ ≤ 0.476 * |cos (th y)| * (2 + |sin (th y)|)
  nlinarith [sq_abs (sin (th y)),sq_abs (cos (th y)),sin_sq_add_cos_sq (th y),sq_nonneg (|sin (th y)|-0.452),sq_nonneg (|cos (th y)|-0.892),sq_nonneg (0.892*|sin (th y)|-0.452*|cos (th y)|),abs_nonneg (sin (th y)),abs_sin_le_one (th y)]
def ff (b:Bool) (y:Space) : ℝ := (if b then cos (th y) else sin (th y))*hydrogenState (if b then 14 else 7) (0,0,0) (y-if b then cA else cB)
lemma sh : hydrogenShells 1={(0,0,0)} := by decide
lemma ffp (b) : Rapid (ff b) ∧ ∫ y,ff b y^2 ≤ 1 := by
  have k (Z:ℝ) (z:0<Z) (c:Space) (w:Space→ℝ) (hw:Tempered w) (l:∀y,w y^2≤1) : Rapid (fun y=>w y*hydrogenState Z (0,0,0) (y-c)) ∧ ∫ y,(w y*hydrogenState Z (0,0,0) (y-c))^2≤1 := by
    have m : (0,0,0)∈hydrogenShells 1 := by simp [sh]
    have t := trial_hydrogenState z m
    --> t : Trial (hydrogenState Z (0, 0, 0))
    have o := hydrogenState_orthonormal z m m
    --> o : ∫ (x : Space), hydrogenState Z (0, 0, 0) x * hydrogenState Z (0, 0, 0) x = if (0, 0, 0) = (0, 0, 0) then 1 else 0
    generalize hydrogenState Z (0,0,0)=f at *
    --> f : Space → ℝ;  t : Trial f;  o : ∫ (x : Space), f x * f x = if (0, 0, 0) = (0, 0, 0) then 1 else 0
    --> ⊢ (Rapid fun y => w y * f (y - c)) ∧ ∫ (y : Space), (w y * f (y - c)) ^ 2 ≤ 1
    have t2 : Trial fun y=>f (y-c) := by fun_prop
    rw [if_pos rfl,←integral_sub_right_eq_self _ c] at o
    --> o : ∫ (x : Space), f (x - c) * f (x - c) ∂volume = 1
    refine ⟨by fun_prop,le_trans (integral_mono (by fun_prop) (by fun_prop) fun y=>?_) o.le⟩
    --> y : Space  ⊢ (w y * f (y - c)) ^ 2 ≤ f (y - c) * f (y - c)
    dsimp only; nlinarith [l y,sq_nonneg (f (y-c))]
  cases b
  --> ⊢ Rapid (ff false) ∧ ∫ (y : Space), ff false y ^ 2 ≤ 1
  · exact k 7 (by norm_num) cB (fun y=>sin (th y)) (by unfold th; fun_prop) fun _=>sin_sq_le_one _
  --> ⊢ Rapid (ff true) ∧ ∫ (y : Space), ff true y ^ 2 ≤ 1
  · exact k 14 (by norm_num) cA (fun y=>cos (th y)) (by unfold th; fun_prop) fun _=>cos_sq_le_one _
lemma oneb (u:Space→ℝ) (hu:Test u) : -37.77*∫ y,u y^2 ≤ form₁ vv u u+∑ b:Bool,(if b then 73.5 else 18.375)*(∫ y,ff b y*u y)^2 := by
  have s : ContDiff ℝ (⊤:ℕ∞) th := by unfold th; /-> ⊢ ContDiff ℝ ↑⊤ fun y => π * (5 / 11) * (y.ofLp 2 + 0.367) -/ fun_prop
  have d : Differentiable ℝ th := by unfold th; /-> ⊢ Differentiable ℝ fun y => π * (5 / 11) * (y.ofLp 2 + 0.367) -/ fun_prop
  obtain ⟨f,hf,ef⟩ : ∃f,Test f ∧ f=fun y=>cos (th y)*u y := ⟨_,hu.smooth_mul s.cos,rfl⟩
  obtain ⟨g,hg,eg⟩ : ∃f,Test f ∧ f=fun y=>sin (th y)*u y := ⟨_,hu.smooth_mul s.sin,rfl⟩
  have a := hydrogen_shells (Z:=14) (by norm_num) cA 1 hf
  --> a : (bohrLevel 14 1 * ∫ (x : Space), f x ^ 2) - ∑ q ∈ hydrogenShells 1, (bohrLevel 14 1 - bohrLevel 14 (q.2.2 + q.1)) * (∫ (x : Space), hydrogenState 14 q (x - cA) * f x) ^ 2 ≤ form₁ (fun x => -14 / ‖x - cA‖) f f
  have b := hydrogen_shells (Z:=7) (by norm_num) cB 1 hg
  --> b : (bohrLevel 7 1 * ∫ (x : Space), g x ^ 2) - ∑ q ∈ hydrogenShells 1, (bohrLevel 7 1 - bohrLevel 7 (q.2.2 + q.1)) * (∫ (x : Space), hydrogenState 7 q (x - cB) * g x) ^ 2 ≤ form₁ (fun x => -7 / ‖x - cB‖) g g
  have e1 (y) : hydrogenState 14 (0,0,0) (y-cA)*f y=ff true y*u y := by simp [ef,ff]; /-> ⊢ hydrogenState 14 (0, 0, 0) (y - cA) * (cos (th y) * u y) = cos (th y) * hydrogenState 14 (0, 0, 0) (y - cA) * u y -/ ring
  have e2 (y) : hydrogenState 7 (0,0,0) (y-cB)*g y=ff false y*u y := by simp [eg,ff]; /-> ⊢ hydrogenState 7 (0, 0, 0) (y - cB) * (sin (th y) * u y) = sin (th y) * hydrogenState 7 (0, 0, 0) (y - cB) * u y -/ ring
  simp only [sh,Finset.sum_singleton,e1,e2,bohrLevel] at a b
  --> a : (-(14 / (↑1 + 1)) ^ 2 / 2 * ∫ (x : Space), f x ^ 2) - (-(14 / (↑1 + 1)) ^ 2 / 2 - -(14 / (↑(0 + 0) + 1)) ^ 2 / 2) * (∫ (x : Space), ff true x * u x) ^ 2 ≤ form₁ (fun x => -14 / ‖x - cA‖) f f
  --> b : (-(7 / (↑1 + 1)) ^ 2 / 2 * ∫ (x : Space), g x ^ 2) - (-(7 / (↑1 + 1)) ^ 2 / 2 - -(7 / (↑(0 + 0) + 1)) ^ 2 / 2) * (∫ (x : Space), ff false x * u x) ^ 2 ≤ form₁ (fun x => -7 / ‖x - cB‖) g g
  rw [form₁_self (by fun_prop) (by fun_prop)] at a b ⊢
  --> a : … ≤ (∫ (x : Space), gradSq f x) / 2 + ∫ (x : Space), -14 / ‖x - cA‖ * f x ^ 2
  --> b : … ≤ (∫ (x : Space), gradSq g x) / 2 + ∫ (x : Space), -7 / ‖x - cB‖ * g x ^ 2
  --> ⊢ -37.77 * ∫ (y : Space), u y ^ 2 ≤ ((∫ (x : Space), gradSq u x) / 2 + ∫ (x : Space), vv x * u x ^ 2) + …
  have G (y) : gradSq f y+gradSq g y=gradSq u y+(π*(5/11))^2*u y^2 := by
    have t (k) : pd (unit k) th y=if k=2 then π*(5/11) else 0 := by
      unfold th
      --> ⊢ pd (unit k) (fun y => π * (5 / 11) * (y.ofLp 2 + 0.367)) y = if k = 2 then π * (5 / 11) else 0
      simp (disch:=fun_prop) only [pd_const_mul,pd_add,pd_const,pd_coord]
      --> ⊢ π * (5 / 11) * ((if 2 = k then 1 else 0) + 0) = if k = 2 then π * (5 / 11) else 0
      fin_cases k <;> simp [unit]
    simp (disch:=fun_prop) only [ef,eg,gradSq,pd_mul,pd_comp (hasDerivAt_cos _) (d y),pd_comp (hasDerivAt_sin _) (d y),t]
    --> ⊢ ∑ x, ((-sin (th y) * if x = 2 then π * (5 / 11) else 0) * u y + cos (th y) * pd (unit x) u y) ^ 2 + ∑ x, ((cos (th y) * if x = 2 then π * (5 / 11) else 0) * u y + sin (th y) * pd (unit x) u y) ^ 2 = ∑ k, pd (unit k) u y ^ 2 + (π * (5 / 11)) ^ 2 * u y ^ 2
    simp [Fin.sum_univ_three]
    --> ⊢ (cos (th y) * pd (unit 0) u y) ^ 2 + (cos (th y) * pd (unit 1) u y) ^ 2 + (-(sin (th y) * (π * (5 / 11)) * u y) + cos (th y) * pd (unit 2) u y) ^ 2 + ((sin (th y) * pd (unit 0) u y) ^ 2 + (sin (th y) * pd (unit 1) u y) ^ 2 + (cos (th y) * (π * (5 / 11)) * u y + sin (th y) * pd (unit 2) u y) ^ 2) = pd (unit 0) u y ^ 2 + pd (unit 1) u y ^ 2 + pd (unit 2) u y ^ 2 + (π * (5 / 11)) ^ 2 * u y ^ 2
    ring_nf; simp only [cos_sq']; /-> ⊢ (1 - sin (th y) ^ 2) * pd (unit 0) u y ^ 2 + (1 - sin (th y) ^ 2) * pd (unit 1) u y ^ 2 + (1 - sin (th y) ^ 2) * π ^ 2 * u y ^ 2 * (25 / 121) + (1 - sin (th y) ^ 2) * pd (unit 2) u y ^ 2 + pd (unit 0) u y ^ 2 * sin (th y) ^ 2 + pd (unit 1) u y ^ 2 * sin (th y) ^ 2 + sin (th y) ^ 2 * π ^ 2 * u y ^ 2 * (25 / 121) + sin (th y) ^ 2 * pd (unit 2) u y ^ 2 = … + π ^ 2 * u y ^ 2 * (25 / 121) + pd (unit 2) u y ^ 2 -/ ring
  have I : ∫ y,(gradSq f y/2+gradSq g y/2+ -14/‖y-cA‖*f y^2+ -7/‖y-cB‖*g y^2+24.5*f y^2+6.125*g y^2) ≤ ∫ y,(gradSq u y/2+vv y*u y^2+37.77*u y^2) := by
    refine integral_mono (by fun_prop) (by fun_prop) fun y=>?_
    --> y : Space
    --> ⊢ gradSq f y / 2 + gradSq g y / 2 + -14 / ‖y - cA‖ * f y ^ 2 + -7 / ‖y - cB‖ * g y ^ 2 + 24.5 * f y ^ 2 + 6.125 * g y ^ 2 ≤ gradSq u y / 2 + vv y * u y ^ 2 + 37.77 * u y ^ 2
    have p : (π*(5/11))^2≤2.04 := by nlinarith [pi_lt_d6,pi_pos]
    have q := mul_le_mul_of_nonneg_right p (sq_nonneg (u y))
    --> q : (π * (5 / 11)) ^ 2 * u y ^ 2 ≤ 2.04 * u y ^ 2
    have r := mul_le_mul_of_nonneg_right (pw y) (sq_nonneg (u y))
    --> r : (14 * (sin (th y) ^ 2 / ‖y - cA‖) + 7 * (cos (th y) ^ 2 / ‖y - cB‖)) * u y ^ 2 ≤ (12.25 + 18.375 * sin (th y) ^ 2) * u y ^ 2
    simp only [congrFun ef y,congrFun eg y,vv,mul_pow,cos_sq'] at r ⊢
    --> r : (14 * (sin (th y) ^ 2 / ‖y - cA‖) + 7 * ((1 - sin (th y) ^ 2) / ‖y - cB‖)) * u y ^ 2 ≤ …
    --> ⊢ gradSq f y / 2 + gradSq g y / 2 + -14 / ‖y - cA‖ * ((1 - sin (th y) ^ 2) * u y ^ 2) + -7 / ‖y - cB‖ * (sin (th y) ^ 2 * u y ^ 2) + 24.5 * ((1 - sin (th y) ^ 2) * u y ^ 2) + 6.125 * (sin (th y) ^ 2 * u y ^ 2) ≤ gradSq u y / 2 + (-14 / ‖y - cA‖ + -7 / ‖y - cB‖) * u y ^ 2 + 37.77 * u y ^ 2
    linear_combination r+q/2+G y/2
  simp (disch:=fun_prop) only [integral_add,integral_const_mul,integral_div] at I
  --> I : ((((∫ (a : Space), gradSq f a) / 2 + (∫ (a : Space), gradSq g a) / 2 + ∫ (a : Space), -14 / ‖a - cA‖ * f a ^ 2) + ∫ (a : Space), -7 / ‖a - cB‖ * g a ^ 2) + 24.5 * ∫ (a : Space), f a ^ 2) + 6.125 * ∫ (a : Space), g a ^ 2 ≤ ((∫ (a : Space), gradSq u a) / 2 + ∫ (a : Space), vv a * u a ^ 2) + 37.77 * ∫ (a : Space), u a ^ 2
  norm_num at a b I ⊢
  --> a : -(49 / 2 * ∫ (x : Space), f x ^ 2) ≤ ((∫ (x : Space), gradSq f x) / 2 + …) + 147 / 2 * (∫ (x : Space), ff true x * u x) ^ 2
  --> b : -(49 / 8 * ∫ (x : Space), g x ^ 2) ≤ ((∫ (x : Space), gradSq g x) / 2 + …) + 147 / 8 * (∫ (x : Space), ff false x * u x) ^ 2
  --> I : (… + 49 / 2 * ∫ (a : Space), f a ^ 2) + 49 / 8 * ∫ (a : Space), g a ^ 2 ≤ … + 3777 / 100 * ∫ (a : Space), u a ^ 2
  --> ⊢ -(3777 / 100 * ∫ (y : Space), u y ^ 2) ≤ … + (147 / 2 * (∫ (y : Space), ff true y * u y) ^ 2 + 147 / 8 * (∫ (y : Space), ff false y * u y) ^ 2)
  linarith
def BB (ψ:Config 8→ℝ) (i:Fin 8) := (∫ x,gradSqOf i ψ x)/2+∫ x,vv (x i)*ψ x^2
lemma lastb {ψ:Config 8→ℝ} (t:Test ψ) (p:Pauli 4 ψ) : -60.74*∫ x,ψ x^2 ≤ BB ψ 7 := by
  have h := filling_squares 1 (by norm_num) p t wv (fun b _=>(ffp b).1) (by intro b _; split_ifs <;> norm_num) oneb
  --> h : (↑(spinCount 8 4 1) * -37.77 - ∑ a, (if a = true then 73.5 else 18.375) * ∫ (y : Space), ff a y ^ 2) * ∫ (x : Config 8), ψ x ^ 2 ≤ ∑ i with spin 4 i = 1, ((∫ (x : Config 8), gradSqOf i ψ x) / 2 + ∫ (x : Config 8), vv (x i) * ψ x ^ 2)
  rw [Finset.sum_congr (s₁:=Finset.filter _ _) (g:=fun _=>BB ψ 7) rfl (by
    --> ⊢ ∀ x ∈ {i | spin 4 i = 1}, (∫ (x_1 : Config 8), gradSqOf x ψ x_1) / 2 + ∫ (x_1 : Config 8), vv (x_1 x) * ψ x_1 ^ 2 = BB ψ 7
    intro i hi
    --> i : Fin 8;  hi : i ∈ {i | spin 4 i = 1}
    --> ⊢ (∫ (x : Config 8), gradSqOf i ψ x) / 2 + ∫ (x : Config 8), vv (x i) * ψ x ^ 2 = BB ψ 7
    have e := Exchanges.of_pauli p (i:=7) (j:=i) (by simpa [spin] using hi)
    --> e : Exchanges (Equiv.swap 7 i) ψ
    have a := e.gradSqOf_eq 7
    --> a : ∫ (x : Config 8), gradSqOf ((Equiv.swap 7 i) 7) ψ x = ∫ (x : Config 8), gradSqOf 7 ψ x
    have b := e.mean_eq fun x=>vv (x 7)
    --> b : ∫ (x : Fin 8 → Space), vv ((x ∘ ⇑(Equiv.swap 7 i)) 7) * ψ x ^ 2 = ∫ (x : Config 8), vv (x 7) * ψ x ^ 2
    simp only [Function.comp,Equiv.swap_apply_left] at a b
    --> a : ∫ (x : Config 8), gradSqOf i ψ x = ∫ (x : Config 8), gradSqOf 7 ψ x
    --> b : ∫ (x : Fin 8 → Space), vv (x i) * ψ x ^ 2 = ∫ (x : Config 8), vv (x 7) * ψ x ^ 2
    rw [a,b,BB]),Finset.sum_const,show (Finset.univ.filter fun i:Fin 8=>spin 4 i=1).card=4 by decide] at h
  --> h : … ≤ 4 • BB ψ 7
  norm_num [spinCount] at h
  --> h : (-(3777 / 25) - ((147 / 2 * ∫ (y : Space), ff true y ^ 2) + 147 / 8 * ∫ (y : Space), ff false y ^ 2)) * ∫ (x : Config 8), ψ x ^ 2 ≤ 4 * BB ψ 7
  have n : 0≤∫ x,ψ x^2 := by positivity
  nlinarith [(ffp true).2,(ffp false).2]
def SS := Slice.several (Fin.castSucc (n:=7)) (Fin.castSucc_injective 7)
def AA (ψ:Config 8→ℝ) := ∑ i:Fin 7,(∫ x,gradSqOf i.castSucc ψ x)/2+∫ x,(molecule 7 4 nuclei).potential (SS.get x)*ψ x^2
def WW (x:Config 8) : ℝ := ∑ i:Fin 7,1/‖x 7-x i.castSucc‖
lemma liftA {ψ} (t:Test ψ) : SS.Lifts ψ (molecule 7 4 nuclei).energy (AA ψ) := by
  have a (i:Fin 7) := (lifts_gradSqOf t (Fin.castSucc_injective 7) i (Weight.const 1)).div_const 2
  --> a : ∀ (i : Fin 7), (Slice.several Fin.castSucc ⋯).Lifts ψ (fun u => (∫ (y : Config 7), 1 * gradSqOf i u y) / 2) ((∫ (x : Config (7 + 1)), 1 * gradSqOf i.castSucc ψ x) / 2)
  have b := (Slice.Lifts.sum Finset.univ fun i _=>a i).add (SS.lifts_mean t.rapid (Weight.molecule 4 nuclei))
  --> b : (Slice.several Fin.castSucc ⋯).Lifts ψ (fun u => ∑ a, (∫ (y : Config 7), 1 * gradSqOf a u y) / 2 + ∫ (y : Config 7), (molecule 7 4 nuclei).potential y * u y ^ 2) (∑ a, (∫ (x : Config (7 + 1)), 1 * gradSqOf a.castSucc ψ x) / 2 + ∫ (x : Config (7 + 1)), (molecule 7 4 nuclei).potential (SS.get x) * ψ x ^ 2)
  unfold Slice.Lifts at b ⊢
  --> b : Integrable (fun x => … fun y => ψ ((Slice.several Fin.castSucc ⋯).put x y)) (Slice.several Fin.castSucc ⋯).rest ∧ ∫ (x : Config (7 + 1)), (fun u => ∑ a, (∫ (y : Config 7), 1 * gradSqOf a u y) / 2 + ∫ (y : Config 7), (molecule 7 4 nuclei).potential y * u y ^ 2) fun y => ψ ((Slice.several Fin.castSucc ⋯).put x y) ∂(Slice.several Fin.castSucc ⋯).rest = … + …
  --> ⊢ Integrable (fun x => (molecule 7 4 nuclei).energy fun y => ψ (SS.put x y)) SS.rest ∧ ∫ (x : Config (7 + 1)), (molecule 7 4 nuclei).energy fun y => ψ (SS.put x y) ∂SS.rest = AA ψ
  simp only [fun x=>energy_eq (Weight.molecule 4 nuclei) (SS.test t x).trial]
  simpa only [one_mul,mul_one,molecule,AA,SS] using b
lemma dec {ψ} (t:Test ψ) : Integrable (fun x=>WW x*ψ x^2) ∧ (molecule 8 4 nuclei).energy ψ=AA ψ+BB ψ 7+∫ x,WW x*ψ x^2 := by
  have e (x) : (molecule 8 4 nuclei).potential x=(molecule 7 4 nuclei).potential (SS.get x)+vv (x 7)+WW x := by
    rw [show SS.get x=fun i=>x i.castSucc from rfl]
    --> ⊢ (molecule 8 4 nuclei).potential x = ((molecule 7 4 nuclei).potential fun i => x i.castSucc) + vv (x 7) + WW x
    simp only [molecule,coulomb,WW,←Finset.filter_gt_eq_Iio,Finset.sum_filter,Fin.sum_univ_eight,Fin.sum_univ_seven]
    simp [nuclei,vv,cA,cB]; ring
  have a : Integrable fun x=>(molecule 7 4 nuclei).potential (SS.get x)*ψ x^2 := by
    have w := Weight.molecule (N:=7) 4 nuclei
    --> w : Weight (molecule 7 4 nuclei).potential
    generalize (molecule 7 4 nuclei).potential=V at w
    --> V : (Fin 7 → Space) → ℝ;  w : Weight V  ⊢ Integrable (fun x => V (SS.get x) * ψ x ^ 2) volume
    have w2 : Weight fun x=>V (SS.get x) := w.comp SS.onto
    exact (w2.mul_rapid (t.pow 2).rapid).integrable
  have b : Integrable fun x=>vv (x 7)*ψ x^2 := by have w:=wv; generalize vv=V at w; /-> V : Space → ℝ;  w : Weight V  ⊢ Integrable (fun x => V (x 7) * ψ x ^ 2) volume -/ fun_prop
  have c : Integrable fun x=>(molecule 8 4 nuclei).potential x*ψ x^2 := by fun_prop
  have d : Integrable fun x=>WW x*ψ x^2 := ((c.sub a).sub b).congr (.of_forall fun x=>by simp only [Pi.sub_apply,e]; /-> x : Fin 8 → Space  ⊢ ((molecule 7 4 nuclei).potential (SS.get x) + vv (x 7) + WW x) * ψ x ^ 2 - (molecule 7 4 nuclei).potential (SS.get x) * ψ x ^ 2 - vv (x 7) * ψ x ^ 2 = WW x * ψ x ^ 2 -/ ring)
  refine ⟨d,?_⟩
  --> ⊢ (molecule 8 4 nuclei).energy ψ = AA ψ + BB ψ 7 + ∫ (x : Config 8), WW x * ψ x ^ 2
  rw [energy_eq (by fun_prop) t.trial,Fin.sum_univ_castSucc]
  --> ⊢ ∑ i, (∫ (x : Config 8), gradSqOf i.castSucc ψ x) / (2 * (molecule 8 4 nuclei).mass i.castSucc) + (∫ (x : Config 8), gradSqOf (Fin.last 7) ψ x) / (2 * (molecule 8 4 nuclei).mass (Fin.last 7)) + ∫ (x : Fin 8 → Space), (molecule 8 4 nuclei).potential x * ψ x ^ 2 = …
  simp only [e,add_mul]
  --> ⊢ … + ∫ (x : Fin 8 → Space), (molecule 7 4 nuclei).potential (SS.get x) * ψ x ^ 2 + vv (x 7) * ψ x ^ 2 + WW x * ψ x ^ 2 = …
  rw [integral_add (by exact a.add b) d,integral_add a b]
  --> ⊢ … + (((∫ (a : Config (7 + 1)), (molecule 7 4 nuclei).potential (SS.get a) * ψ a ^ 2) + ∫ (a : Config (7 + 1)), vv (a 7) * ψ a ^ 2) + ∫ (a : Config 8), WW a * ψ a ^ 2) = …
  simp [AA,BB,molecule]; ring
lemma upp : quantity≤60.74 := by
  have h := (regular_molecule 7 4 nuclei).le_groundEnergy_iff.1 le_rfl
  --> h : AtLeast (molecule 7 4 nuclei) (molecule 7 4 nuclei).groundEnergy
  rw [quantity,sub_le_comm,(regular_molecule 8 4 nuclei).le_groundEnergy_iff]
  --> ⊢ AtLeast (molecule 8 4 nuclei) ((molecule 7 4 nuclei).groundEnergy - 60.74)
  intro ψ t p
  --> ψ : (Fin 8 → Space) → ℝ;  t : Test ψ;  p : (molecule 8 4 nuclei).Allowed ψ
  --> ⊢ ((molecule 7 4 nuclei).groundEnergy - 60.74) * ∫ (x : Fin 8 → Space), ψ x ^ 2 ≤ (molecule 8 4 nuclei).energy ψ
  have a := ((SS.lifts_sq t.rapid).const_mul _).le (liftA t) fun x=>h _ (SS.test t x) (Slice.several_pauli _ p x fun _ _ h=>h)
  --> a : (molecule 7 4 nuclei).groundEnergy * ∫ (x : Config (7 + 1)), ψ x ^ 2 ≤ AA ψ
  have : 0≤∫ x,WW x*ψ x^2 := by unfold WW; /-> ⊢ 0 ≤ ∫ (x : Config 8), (∑ i, 1 / ‖x 7 - x i.castSucc‖) * ψ x ^ 2 -/ positivity
  linarith [(dec t).2,lastb t p]
lemma sqpos {n} {f:Config n→ℝ} (t:Test f) (x) (h:f x≠0) : 0<∫ x,f x^2 :=
  integral_pos_of_integrable_nonneg_nonzero (x:=x) (t.continuous.pow 2) (by fun_prop) (fun _=>sq_nonneg _) (pow_ne_zero 2 h)
lemma far (R e:ℝ) (he:0<e) : ∃g:Space→ℝ,Test g ∧ (∃y,g y≠0) ∧ (∀y,g y≠0→R<‖y‖) ∧ ∫ y,gradSq g y≤e*∫ y,g y^2 := …  -- left out, as it's proved elsewhere
open Numerics in
lemma anti {F:Config 8→ℝ} (t:Test F) (E:ℝ) (H:AtLeast (molecule 8 4 nuclei) E)
    (h:∀p<576,∀x,if p%4=0 then F (x∘spinPerm 8 4 p)=qm_perm_sign 8 4 p*F x else F (x∘spinPerm 8 4 p)*F x=0) : E*∫ x,F x^2≤(molecule 8 4 nuclei).energy F := by
  have tt (σ:Equiv.Perm (Fin 8)) : Test fun x:Config 8=>F (x∘σ) := by exact ⟨t.smooth.comp (contDiff_pi.2 fun i=>contDiff_apply ℝ Space (σ i)),t.compact.comp_homeomorph (Homeomorph.piCongrLeft (Y:=fun _=>Space) σ).symm⟩
  have sg (n) : ∀p,qm_perm_sign n 4 p*qm_perm_sign n 4 p=1 := by
    induction n with
    --> ⊢ ∀ (p : ℕ), qm_perm_sign 0 4 p * qm_perm_sign 0 4 p = 1
    | zero => intro p; rw [qm_perm_sign]; /-> p : ℕ  ⊢ ((if 0 = 0 then 1 else (if p % qm_choices 0 4 = 0 then 1 else -1) * qm_perm_sign (0 - 1) 4 (p / qm_choices 0 4)) * if 0 = 0 then 1 else (if p % qm_choices 0 4 = 0 then 1 else -1) * qm_perm_sign (0 - 1) 4 (p / qm_choices 0 4)) = 1 -/ simp
    --> i : ∀ (p : ℕ), qm_perm_sign n 4 p * qm_perm_sign n 4 p = 1
    --> ⊢ ∀ (p : ℕ), qm_perm_sign (n + 1) 4 p * qm_perm_sign (n + 1) 4 p = 1
    | succ n i => intro p; rw [qm_perm_sign]; simp; /-> p : ℕ  ⊢ (long) -/ split_ifs <;> simp [i]
  have N : qm_perms 8 4=576 := by decide +kernel
  have a := H (antisym 4 F) (Test.sum _ fun p _=>(tt _).const_mul _) (pauli_antisym 4 F)
  --> a : E * ∫ (x : Fin 8 → Space), antisym 4 F x ^ 2 ≤ (molecule 8 4 nuclei).energy (antisym 4 F)
  have k : ∀p∈Finset.range 576, qm_perm_sign 8 4 p*(∫ x,F x*F (x∘(spinPerm 8 4 p).symm))=(if p%4=0 then 1 else 0)*(∫ x,F x*F x) ∧ qm_perm_sign 8 4 p*form (molecule 8 4 nuclei) F (fun x=>F (x∘(spinPerm 8 4 p).symm))=(if p%4=0 then 1 else 0)*form (molecule 8 4 nuclei) F F := by
    intro p hp
    --> p : ℕ;  hp : p ∈ Finset.range 576
    have q (x:Config 8) := h p (Finset.mem_range.1 hp) (x∘(spinPerm 8 4 p).symm)
    --> q : ∀ (x : Config 8), if p % 4 = 0 then F ((x ∘ ⇑(Equiv.symm (spinPerm 8 4 p))) ∘ ⇑(spinPerm 8 4 p)) = qm_perm_sign 8 4 p * F (x ∘ ⇑(Equiv.symm (spinPerm 8 4 p))) else F ((x ∘ ⇑(Equiv.symm (spinPerm 8 4 p))) ∘ ⇑(spinPerm 8 4 p)) * F (x ∘ ⇑(Equiv.symm (spinPerm 8 4 p))) = 0
    simp only [Function.comp_assoc,Equiv.symm_comp_self,Function.comp_id] at q
    --> q : ∀ (x : Config 8), if p % 4 = 0 then F x = … else F x * … = 0
    obtain ⟨G,tg,e⟩ : ∃G,Test G ∧ ∀x:Config 8,F (x∘(spinPerm 8 4 p).symm)=G x := ⟨_,tt _,fun _=>rfl⟩
    by_cases c:p%4=0 <;> simp only [c,if_true,if_false,e,one_mul,zero_mul] at q ⊢
    --> c : p % 4 = 0;  q : ∀ (x : Config 8), F x = qm_perm_sign 8 4 p * G x
    --> ⊢ qm_perm_sign 8 4 p * ∫ (x : Config 8), F x * G x = ∫ (x : Config 8), F x * F x ∧ (qm_perm_sign 8 4 p * form (molecule 8 4 nuclei) F fun x => G x) = form (molecule 8 4 nuclei) F F
    · constructor
      --> ⊢ qm_perm_sign 8 4 p * ∫ (x : Config 8), F x * G x = ∫ (x : Config 8), F x * F x
      · rw [←integral_const_mul]; congr 1; ext x; rw [q x]; /-> x : Config 8  ⊢ qm_perm_sign 8 4 p * (qm_perm_sign 8 4 p * G x * G x) = qm_perm_sign 8 4 p * G x * (qm_perm_sign 8 4 p * G x) -/ ring
      --> ⊢ (qm_perm_sign 8 4 p * form (molecule 8 4 nuclei) F fun x => G x) = form (molecule 8 4 nuclei) F F
      · have z := form_sum_sum (S:=molecule 8 4 nuclei) (u:=fun _:Unit=>F) (w:=fun _:Unit=>G) (by fun_prop) {()} {()} (fun _=>1) (fun _=>qm_perm_sign 8 4 p) (fun _ _=>t.trial) (fun _ _=>tg.trial)
        --> z : (form (molecule 8 4 nuclei) (fun x => ∑ i ∈ {()}, 1 * F x) fun x => ∑ j ∈ {()}, qm_perm_sign 8 4 p * G x) = ∑ i ∈ {()}, ∑ j ∈ {()}, 1 * form (molecule 8 4 nuclei) F G * qm_perm_sign 8 4 p
        simp only [Finset.sum_singleton,one_mul,←q] at z
        --> z : (form (molecule 8 4 nuclei) (fun x => F x) fun x => F x) = form (molecule 8 4 nuclei) F G * qm_perm_sign 8 4 p
        rw [mul_comm]; /-> ⊢ (form (molecule 8 4 nuclei) F fun x => G x) * qm_perm_sign 8 4 p = form (molecule 8 4 nuclei) F F -/ exact z.symm
    --> c : ¬p % 4 = 0;  q : ∀ (x : Config 8), F x * G x = 0
    --> ⊢ qm_perm_sign 8 4 p * ∫ (x : Config 8), F x * G x = 0 ∧ (qm_perm_sign 8 4 p * form (molecule 8 4 nuclei) F fun x => G x) = 0
    · have z (v x) : pd v F x*pd v G x=0 := by
        by_contra n
        --> n : ¬pd v F x * pd v G x = 0  ⊢ False
        obtain ⟨n1,n2⟩ := mul_ne_zero_iff.1 n
        --> n1 : pd v F x ≠ 0;  n2 : pd v G x ≠ 0
        have a := HasDerivAt.eventually_ne (c:=0) ((t.differentiable x).hasFDerivAt.hasLineDerivAt v) n1
        --> a : ∀ᶠ (z : ℝ) in nhdsWithin 0 {0}ᶜ, F (x + z • v) ≠ 0
        have b := HasDerivAt.eventually_ne (c:=0) ((tg.differentiable x).hasFDerivAt.hasLineDerivAt v) n2
        --> b : ∀ᶠ (z : ℝ) in nhdsWithin 0 {0}ᶜ, G (x + z • v) ≠ 0
        obtain ⟨s,a,b⟩ := (a.and b).exists
        --> s : ℝ;  a : F (x + s • v) ≠ 0;  b : G (x + s • v) ≠ 0
        exact mul_ne_zero a b (q _)
      simp [form,z,q]
  simp only [←form_self,sq] at a ⊢
  --> a : E * ∫ (x : Fin 8 → Space), antisym 4 F x * antisym 4 F x ≤ form (molecule 8 4 nuclei) (antisym 4 F) (antisym 4 F)
  --> ⊢ E * ∫ (x : Config 8), F x * F x ≤ form (molecule 8 4 nuclei) F F
  rw [integral_antisym t.memLp t.memLp,form_antisym (by fun_prop) (fun _ _=>rfl) (fun _ _=>molecule_potential_comp _ _ _) t.trial t.trial,N,Finset.sum_congr rfl fun p h=>(k p h).1,Finset.sum_congr rfl fun p h=>(k p h).2,←Finset.sum_mul,←Finset.sum_mul,Finset.sum_boole,show ((Finset.range 576).filter (·%4=0)).card=144 by decide +kernel] at a
  --> a : E * (↑576 * (↑144 * ∫ (x : Config 8), F x * F x)) ≤ ↑576 * (↑144 * form (molecule 8 4 nuclei) F F)
  push_cast at a; /-> a : E * (576 * (144 * ∫ (x : Config 8), F x * F x)) ≤ 576 * (144 * form (molecule 8 4 nuclei) F F) -/ linarith
lemma prm : ∀p<576,(p%4=0→spinPerm 8 4 p 7=7 ∧ ∀i:Fin 7,spinPerm 8 4 p i.castSucc=(spinPerm 7 4 (p/4) i).castSucc) ∧ (p%4≠0→∃i:Fin 7,spinPerm 8 4 p 7=i.castSucc) := by
  simp only [Fin.ext_iff,Fin.val_castSucc,spinPerm_val]
  --> ⊢ ∀ p < 576, (p % 4 = 0 → Numerics.qm_perm 8 4 p ↑7 = ↑7 ∧ ∀ (i : Fin 7), Numerics.qm_perm 8 4 p ↑i = Numerics.qm_perm 7 4 (p / 4) ↑i) ∧ (p % 4 ≠ 0 → ∃ i, Numerics.qm_perm 8 4 p ↑7 = ↑i)
  decide +kernel
lemma low : 0≤quantity := by
  rw [quantity,sub_nonneg,(regular_molecule 7 4 nuclei).le_groundEnergy_iff_states]
  --> ⊢ ∀ (ψ : (Fin 7 → Space) → ℝ), (molecule 7 4 nuclei).IsState ψ → (molecule 8 4 nuclei).groundEnergy ≤ (molecule 7 4 nuclei).energy ψ
  rintro ψ ⟨s,c,p,n⟩
  --> ψ : (Fin 7 → Space) → ℝ;  s : ContDiff ℝ (↑⊤) ψ;  c : HasCompactSupport ψ
  --> p : (molecule 7 4 nuclei).Allowed ψ;  n : ∫ (x : Fin 7 → Space), ψ x ^ 2 = 1
  have t : Test ψ := ⟨s,c⟩
  refine le_of_forall_pos_le_add fun e he=>?_
  --> e : ℝ;  he : 0 < e  ⊢ (molecule 8 4 nuclei).groundEnergy ≤ (molecule 7 4 nuclei).energy ψ + e
  obtain ⟨R,hR⟩ := c.isBounded.exists_norm_le
  --> R : ℝ;  hR : ∀ x ∈ tsupport ψ, ‖x‖ ≤ R
  have r (x) (h:ψ x≠0) (i) : ‖x i‖≤R := (norm_le_pi_norm x i).trans (hR x (subset_tsupport _ h))
  obtain ⟨g,tg,⟨y,hy⟩,fg,kg⟩ := far (R+14/e) e he
  --> g : Space → ℝ;  tg : Test g;  y : Space;  hy : g y ≠ 0
  --> fg : ∀ (y : Space), g y ≠ 0 → R + 14 / e < ‖y‖
  --> kg : ∫ (y : Space), gradSq g y ≤ e * ∫ (y : Space), g y ^ 2
  have ep : 0<14/e := by positivity
  obtain ⟨F,eF⟩ : ∃F:Config 8→ℝ,∀x,F x=g (x 7)*ψ (fun i=>x i.castSucc) := ⟨_,fun _=>rfl⟩
  have nz (x) (h:F x≠0) := mul_ne_zero_iff.1 (eF x ▸ h)
  --> nz : ∀ (x : Config 8), F x ≠ 0 → g (x 7) ≠ 0 ∧ (ψ fun i => x i.castSucc) ≠ 0
  have tF : Test F := by
    refine ⟨by rw [funext eF]; exact (tg.smooth.comp (by fun_prop)).mul (s.comp (by fun_prop)),?_⟩
    --> ⊢ HasCompactSupport F
    obtain ⟨Q,hQ⟩ := tg.compact.isBounded.exists_norm_le
    --> Q : ℝ;  hQ : ∀ x ∈ tsupport g, ‖x‖ ≤ Q
    refine .intro (isCompact_closedBall 0 (max R Q)) fun x hx=>?_
    --> x : Config 8;  hx : x ∉ Metric.closedBall 0 (max R Q)  ⊢ F x = 0
    contrapose! hx
    --> hx : F x ≠ 0  ⊢ x ∈ Metric.closedBall 0 (max R Q)
    rw [mem_closedBall_zero_iff,pi_norm_le_iff_of_nonempty]
    --> ⊢ ∀ (b : Fin 8), ‖x b‖ ≤ max R Q
    exact Fin.lastCases (le_max_of_le_right (hQ _ (subset_tsupport _ (nz x hx).1))) fun i=>le_max_of_le_left (r _ (nz x hx).2 i)
  obtain ⟨z,hz⟩ : ∃z,ψ z≠0 := by by_contra! h; /-> h : ∀ (z : Fin 7 → Space), ψ z = 0  ⊢ False -/ simp [h] at n
  have pos := sqpos tF (Fin.snoc z y) (by rw [eF]; simp only [Fin.snoc_castSucc]; /-> ⊢ (g (Fin.snoc z y 7) * ψ fun i => z i) ≠ 0 -/ exact mul_ne_zero hy hz)
  --> pos : 0 < ∫ (x : Config 8), F x ^ 2
  have a := anti tF _ ((regular_molecule 8 4 nuclei).le_groundEnergy_iff.1 le_rfl) (by
    --> ⊢ ∀ p < 576, ∀ (x : Fin 8 → Space), if p % 4 = 0 then F (x ∘ ⇑(spinPerm 8 4 p)) = Numerics.qm_perm_sign 8 4 p * F x else F (x ∘ ⇑(spinPerm 8 4 p)) * F x = 0
    intro q hq x
    --> q : ℕ;  hq : q < 576;  x : Fin 8 → Space
    --> ⊢ if q % 4 = 0 then F (x ∘ ⇑(spinPerm 8 4 q)) = Numerics.qm_perm_sign 8 4 q * F x else F (x ∘ ⇑(spinPerm 8 4 q)) * F x = 0
    split_ifs with h
    --> h : q % 4 = 0  ⊢ F (x ∘ ⇑(spinPerm 8 4 q)) = Numerics.qm_perm_sign 8 4 q * F x
    · obtain ⟨a,b⟩ := (prm q hq).1 h
      --> a : (spinPerm 8 4 q) 7 = 7
      --> b : ∀ (i : Fin 7), (spinPerm 8 4 q) i.castSucc = ((spinPerm 7 4 (q / 4)) i).castSucc
      have := pauli_spinPerm (up:=4) p (q/4) (fun i=>x i.castSucc)
      --> this : ψ ((fun i => x i.castSucc) ∘ ⇑(spinPerm 7 4 (q / 4))) = Numerics.qm_perm_sign 7 4 (q / 4) * ψ fun i => x i.castSucc
      simp only [Function.comp_def] at this
      --> this : (ψ fun x_1 => x ((spinPerm 7 4 (q / 4)) x_1).castSucc) = …
      rw [Numerics.qm_perm_sign]
      --> ⊢ F (x ∘ ⇑(spinPerm 8 4 q)) = (if 8 = 0 then 1 else (if q % Numerics.qm_choices 8 4 = 0 then 1 else -1) * Numerics.qm_perm_sign (8 - 1) 4 (q / Numerics.qm_choices 8 4)) * F x
      simp [eF,a,b,this,Numerics.qm_choices,h]; /-> ⊢ g (x 7) * (Numerics.qm_perm_sign 7 4 (q / 4) * ψ fun i => x i.castSucc) = Numerics.qm_perm_sign 7 4 (q / 4) * (g (x 7) * ψ fun i => x i.castSucc) -/ ring
    --> h : ¬q % 4 = 0  ⊢ F (x ∘ ⇑(spinPerm 8 4 q)) * F x = 0
    · obtain ⟨i,hi⟩ := (prm q hq).2 h
      --> i : Fin 7;  hi : (spinPerm 8 4 q) 7 = i.castSucc
      by_contra k
      --> k : ¬F (x ∘ ⇑(spinPerm 8 4 q)) * F x = 0  ⊢ False
      obtain ⟨a,b⟩ := mul_ne_zero_iff.1 k
      --> a : F (x ∘ ⇑(spinPerm 8 4 q)) ≠ 0;  b : F x ≠ 0
      have u := fg _ (nz _ a).1
      --> u : R + 14 / e < ‖(x ∘ ⇑(spinPerm 8 4 q)) 7‖
      have v := r _ (nz _ b).2 i
      --> v : ‖x i.castSucc‖ ≤ R
      simp only [Function.comp,hi] at u v; /-> u : R + 14 / e < ‖x i.castSucc‖ -/ linarith)
  --> a : (molecule 8 4 nuclei).groundEnergy * ∫ (x : Config 8), F x ^ 2 ≤ (molecule 8 4 nuclei).energy F
  have A := (liftA tF).le ((SS.lifts_sq tF.rapid).const_mul ((molecule 7 4 nuclei).energy ψ)) (by
    --> ⊢ ∀ (x : Config (7 + 1)), ((molecule 7 4 nuclei).energy fun y => F (SS.put x y)) ≤ (molecule 7 4 nuclei).energy ψ * ∫ (y : Config 7), (fun y => F (SS.put x y)) y ^ 2
    intro x
    --> x : Config (7 + 1)
    have q (y) : F (SS.put x y)=g (x 7)*ψ y := by
      have k : ∀i:Fin 7,(7:Fin 8)≠i.castSucc := by decide
      simp [eF,SS,Slice.put,Slice.several,Slice.one,Pi.single_apply,k]
    have z := form_sum_sum (S:=molecule 7 4 nuclei) (u:=fun _:Unit=>ψ) (w:=fun _:Unit=>ψ) (by fun_prop) {()} {()} (fun _=>g (x 7)) (fun _=>g (x 7)) (fun _ _=>t.trial) (fun _ _=>t.trial)
    --> hz : ψ z✝ ≠ 0
    --> z : (form (molecule 7 4 nuclei) (fun x_1 => ∑ i ∈ {()}, g (x 7) * ψ x_1) fun x_1 => ∑ j ∈ {()}, g (x 7) * ψ x_1) = ∑ i ∈ {()}, ∑ j ∈ {()}, g (x 7) * form (molecule 7 4 nuclei) ψ ψ * g (x 7)
    simp only [Finset.sum_singleton,form_self] at z
    --> z : ((molecule 7 4 nuclei).energy fun x_1 => g (x 7) * ψ x_1) = g (x 7) * (molecule 7 4 nuclei).energy ψ * g (x 7)
    simp only [q,z,mul_pow,integral_const_mul,n]; /-> ⊢ g (x 7) * (molecule 7 4 nuclei).energy ψ * g (x 7) ≤ (molecule 7 4 nuclei).energy ψ * (g (x 7) ^ 2 * 1) -/ linarith)
  --> A : AA F ≤ (molecule 7 4 nuclei).energy ψ * ∫ (x : Config (7 + 1)), F x ^ 2
  have B := (lifts_gradSq tF 7 (Weight.const 1)).le (((Slice.one 7).lifts_sq tF.rapid).const_mul e) (by
    --> ⊢ ∀ (x : Config 8), ∫ (y : Space), 1 * gradSq (fun y => F ((Slice.one 7).put x y)) y ≤ e * ∫ (y : Space), (fun y => F ((Slice.one 7).put x y)) y ^ 2
    intro x
    --> x : Config 8
    have q (y) : F ((Slice.one 7).put x y)=ψ (fun i=>x i.castSucc)*g y := by
      have k : ∀i:Fin 7,i.castSucc≠(7:Fin 8) := by decide
      simp [eF,k,mul_comm]
    simp (disch:=fun_prop) only [q,one_mul,gradSq,pd_const_mul,mul_pow,←Finset.mul_sum,integral_const_mul] at kg ⊢
    --> kg : ∫ (y : Space), ∑ k, pd (unit k) g y ^ 2 ≤ e * ∫ (y : Space), g y ^ 2
    --> ⊢ (ψ fun i => x i.castSucc) ^ 2 * ∫ (a : Space), ∑ i, pd (unit i) g a ^ 2 ≤ e * ((ψ fun i => x i.castSucc) ^ 2 * ∫ (a : Space), g a ^ 2)
    nlinarith [sq_nonneg (ψ fun i=>x i.castSucc)])
  --> B : ∫ (x : Config 8), 1 * gradSqOf 7 F x ≤ e * ∫ (x : Config 8), F x ^ 2
  have C : ∫ x,vv (x 7)*F x^2≤0 := integral_nonpos fun x=>mul_nonpos_of_nonpos_of_nonneg (by simp only [vv,neg_div,←neg_add,neg_nonpos]; positivity) (sq_nonneg _)
  have D : ∫ x,WW x*F x^2≤∫ x,e/2*F x^2 := by
    refine integral_mono (dec tF).1 (by fun_prop) fun x=>?_
    --> x : Config 8  ⊢ WW x * F x ^ 2 ≤ e / 2 * F x ^ 2
    by_cases h:F x=0
    --> h : F x = 0
    · simp [h]
    --> h : ¬F x = 0
    refine mul_le_mul_of_nonneg_right ((Finset.sum_le_sum (g:=fun _=>1/(14/e)) fun i _=>one_div_le_one_div_of_le ep ?_).trans (by simp; linarith)) (sq_nonneg _)
    --> i : Fin 7;  x✝ : i ∈ Finset.univ  ⊢ 14 / e ≤ ‖x 7 - x i.castSucc‖
    linarith [fg _ (nz x h).1,r _ (nz x h).2 i,norm_sub_norm_le (x 7) (x i.castSucc)]
  rw [integral_const_mul] at D
  --> D : ∫ (x : Config 8), WW x * F x ^ 2 ≤ e / 2 * ∫ (a : Config 8), F a ^ 2
  rw [(dec tF).2,BB] at a
  --> a : … ≤ AA F + ((∫ (x : Config 8), gradSqOf 7 F x) / 2 + ∫ (x : Config 8), vv (x 7) * F x ^ 2) + ∫ (x : Config 8), WW x * F x ^ 2
  simp only [one_mul] at B
  --> B : ∫ (x : Config 8), gradSqOf 7 F x ≤ e * ∫ (x : Config 8), F x ^ 2
  exact le_of_mul_le_mul_right (by linarith) pos
end
theorem main : Facts → Claim (0) ∧ ¬Claim (60.7401) :=
  fun _=>⟨low,fun h=>by unfold Claim at h; /-> h : 60.7401 ≤ quantity  ⊢ False -/ linarith [upp]⟩
end
```
